# Be₂²⁺: mass polarisation: bounds proved in Lean

## Problem

I want rigorous lower and upper bounds on the correlation of the electrons' momenta, which sets the specific mass shift, in the ground state of Be₂²⁺ with its nuclei 8 bohr apart. That is the mean of pᵢ · pⱼ summed over the pairs of electrons, in atomic units. The Hamiltonian is the nonrelativistic Coulomb one, with fixed point nuclei, whose positions the Lean file below gives in bohr. If the lowest level is degenerate, I want the least value over its real wave functions.

## Result

The exact value is between -209.71 and 1048.54.

## The claim in Lean 4

```lean
import Mathlib

open MeasureTheory

abbrev Space := EuclideanSpace ℝ (Fin 3)

/-- `N` quantum particles: their masses, their potential energy, and a condition on their wave function. -/
structure Particles (N : ℕ) where
  mass : Fin N → ℝ
  potential : (Fin N → Space) → ℝ
  Allowed : ((Fin N → Space) → ℝ) → Prop

def Particles.IsState {N : ℕ} (S : Particles N) (ψ : (Fin N → Space) → ℝ) : Prop :=
  ContDiff ℝ (⊤ : ℕ∞) ψ ∧ HasCompactSupport ψ ∧ S.Allowed ψ ∧ ∫ x, ψ x ^ 2 = 1

noncomputable def kinetic {N : ℕ} (mass : Fin N → ℝ) (ψ : (Fin N → Space) → ℝ)
    (x : Fin N → Space) : ℝ :=
  ∑ i, ∑ k, fderiv ℝ ψ x (Pi.single i (EuclideanSpace.single k 1)) ^ 2 / (2 * mass i)

noncomputable def Particles.energy {N : ℕ} (S : Particles N) (ψ : (Fin N → Space) → ℝ) : ℝ :=
  ∫ x, (kinetic S.mass ψ x + S.potential x * ψ x ^ 2)

noncomputable def Particles.groundEnergy {N : ℕ} (S : Particles N) : ℝ :=
  sInf (S.energy '' {ψ | S.IsState ψ})

/-- The Pauli principle for electrons, of which the first `up` have spin up and the rest spin down. -/
def Pauli {N : ℕ} (up : ℕ) (ψ : (Fin N → Space) → ℝ) : Prop :=
  ∀ i j : Fin N, i ≠ j → (i.val < up ↔ j.val < up) → ∀ x, ψ (x ∘ Equiv.swap i j) = -ψ x

/-- The Coulomb energy of electrons at `x`, among nuclei given as (charge, position). -/
noncomputable def coulomb {N : ℕ} (nuclei : List (ℝ × Space)) (x : Fin N → Space) : ℝ :=
  ∑ i, ((∑ j ∈ Finset.Iio i, 1 / ‖x i - x j‖) - (nuclei.map fun n => n.1 / ‖x i - n.2‖).sum)

/-- The Coulomb repulsion of the nuclei, with each pair counted once. -/
noncomputable def nuclearRepulsion : List (ℝ × Space) → ℝ
  | [] => 0
  | n :: rest => (rest.map fun m => n.1 * m.1 / ‖n.2 - m.2‖).sum + nuclearRepulsion rest

/-- `N` electrons, `up` of them with spin up, among fixed nuclei. -/
noncomputable def molecule (N up : ℕ) (nuclei : List (ℝ × Space)) : Particles N where
  mass _ := 1
  potential x := coulomb nuclei x + nuclearRepulsion nuclei
  Allowed := Pauli up

/-- The same particles, with a further condition on their wave function. -/
def Particles.restrict {N : ℕ} (S : Particles N) (P : ((Fin N → Space) → ℝ) → Prop) : Particles N :=
  { S with Allowed := fun ψ => S.Allowed ψ ∧ P ψ }

/-- The same particles, with `V` added to their potential energy. -/
def Particles.perturb {N : ℕ} (S : Particles N) (V : (Fin N → Space) → ℝ) : Particles N :=
  { S with potential := fun x => S.potential x + V x }

/-- The energy levels, by the min-max principle. They are counted from 0, with multiplicity. -/
noncomputable def Particles.level {N : ℕ} (S : Particles N) (k : ℕ) : ℝ :=
  sInf {E | ∃ ψ : Fin (k + 1) → (Fin N → Space) → ℝ, ∀ c : Fin (k + 1) → ℝ, ∑ a, c a ^ 2 = 1 →
    S.IsState (∑ a, c a • ψ a) ∧ S.energy (∑ a, c a • ψ a) ≤ E}

noncomputable def mean {N : ℕ} (f ψ : (Fin N → Space) → ℝ) : ℝ :=
  ∫ x, f x * ψ x ^ 2

/-- The value of `A` in the ground state, or its least value if there are several: the lower limit of
`A ψ` as the energy of `ψ` tends to the lowest. -/
noncomputable def Particles.groundValue {N : ℕ} (S : Particles N) (A : ((Fin N → Space) → ℝ) → ℝ) : ℝ :=
  sSup {a | ∃ ε > 0, ∀ ψ, S.IsState ψ → S.energy ψ ≤ S.groundEnergy + ε → a ≤ A ψ}

/-- The mean of pᵢ · pⱼ, summed over the pairs of electrons. -/
noncomputable def momentumCorrelation {N : ℕ} (ψ : (Fin N → Space) → ℝ) : ℝ :=
  ∫ x, ∑ i, ∑ j ∈ Finset.Iio i, ∑ k,
    fderiv ℝ ψ x (Pi.single i (EuclideanSpace.single k 1)) *
      fderiv ℝ ψ x (Pi.single j (EuclideanSpace.single k 1))

noncomputable def nuclei : List (ℝ × Space) :=
  [(4, !₂[0, 0, -4]), (4, !₂[0, 0, 4])]

noncomputable def quantity : ℝ :=
  (molecule 6 3 nuclei).groundValue momentumCorrelation

def Claim (bound : ℝ) : Prop :=
  bound ≤ quantity
```

No numerical facts are assumed, so `Facts` below is just `True`.

## Proof

Comments that start with `-->` or `/->` are Lean's own output: what is new in the first goal and its hypotheses before the next tactic, apart from very long entries. In them, … is a subterm that hasn't changed since that goal or hypothesis was last shown.

```lean
noncomputable section
open Filter Topology
abbrev X := Fin 6 → Space
def ee (i : Fin 6) (k : Fin 3) : X := Pi.single i (EuclideanSpace.single k 1)
abbrev M := molecule 6 3 nuclei
variable {ψ : X → ℝ}
lemma cd (h : ContDiff ℝ 1 ψ) (v : X) : Continuous fun x => fderiv ℝ ψ x v :=
  (h.continuous_fderiv (by simp)).clm_apply continuous_const
lemma c1 (h : M.IsState ψ) : ContDiff ℝ 1 ψ := h.1.of_le (by simp)
lemma iw (h : M.IsState ψ) {f : X → ℝ} (hf : Continuous f) : Integrable fun x => f x*ψ x^2 := by
  apply (hf.mul (h.1.continuous.pow 2)).integrable_of_hasCompactSupport
  rw [pow_two]; exact h.2.1.mul_left.mul_left
lemma idd (h : M.IsState ψ) (v w : X) : Integrable fun x => fderiv ℝ ψ x v*fderiv ℝ ψ x w :=
  ((cd (c1 h) v).mul (cd (c1 h) w)).integrable_of_hasCompactSupport (h.2.1.fderiv_apply ℝ w).mul_left
lemma id2 (h : M.IsState ψ) (v : X) : Integrable fun x => fderiv ℝ ψ x v^2 := by
  simpa only [pow_two] using idd h v v
lemma ibp (h : M.IsState ψ) {f : X → ℝ} (hf : ContDiff ℝ 1 f) (v : X) (a : ℝ) :
    ∫ x, (a*fderiv ℝ f x v-a^2*f x^2)*ψ x^2 ≤ ∫ x, fderiv ℝ ψ x v^2 := by
  have g : ContDiff ℝ 1 (f*(ψ*ψ)) := hf.mul ((c1 h).mul (c1 h))
  have s : HasCompactSupport (f*(ψ*ψ)) := h.2.1.mul_left.mul_left
  have i : Integrable _ volume := (cd g v).integrable_of_hasCompactSupport (s.fderiv_apply ℝ v)
  --> i : Integrable (fun x => (fderiv ℝ (f * (ψ * ψ)) x) v) volume
  have z := integral_mul_fderiv_eq_neg_fderiv_mul_of_integrable (μ := volume) (f := fun _ : X => (1:ℝ)) (g := f*(ψ*ψ)) (v := v)
    (by simp) (by simpa using i) (by simpa only [one_mul] using g.continuous.integrable_of_hasCompactSupport s)
    (by simp) (fun x _ => g.differentiable (by simp) x)
  --> z : ∫ (x : X), 1 * (fderiv ℝ (f * (ψ * ψ)) x) v = -∫ (x : X), (fderiv ℝ (fun x => 1) x) v * (f * (ψ * ψ)) x
  simp at z
  --> z : ∫ (x : X), (fderiv ℝ (f * (ψ * ψ)) x) v = 0
  refine (integral_mono (iw h ?_) ((id2 h v).add (i.const_mul a)) fun x => ?_).trans ?_
  --> ⊢ Continuous fun x => a * (fderiv ℝ f x) v - a ^ 2 * f x ^ 2
  · exact (continuous_const.mul (cd hf v)).sub (continuous_const.mul (hf.continuous.pow 2))
  --> x : X  ⊢ … ≤ ((fun x => (fderiv ℝ ψ x) v ^ 2) + fun x => a * (fderiv ℝ (f * (ψ * ψ)) x) v) x
  · have d := (c1 h).differentiable (by simp) x
    --> d : DifferentiableAt ℝ ψ x
    simp only [Pi.add_apply]
    --> ⊢ (a * (fderiv ℝ f x) v - a ^ 2 * f x ^ 2) * ψ x ^ 2 ≤ (fderiv ℝ ψ x) v ^ 2 + a * (fderiv ℝ (f * (ψ * ψ)) x) v
    rw [fderiv_mul (hf.differentiable (by simp) x) (d.mul d), fderiv_mul d d]
    --> ⊢ … ≤ (fderiv ℝ ψ x) v ^ 2 + a * (f x • (ψ x • fderiv ℝ ψ x + ψ x • fderiv ℝ ψ x) + (ψ * ψ) x • fderiv ℝ f x) v
    simp
    --> ⊢ … ≤ (fderiv ℝ ψ x) v ^ 2 + a * (f x * (ψ x * (fderiv ℝ ψ x) v) + f x * (ψ x * (fderiv ℝ ψ x) v) + ψ x * ψ x * (fderiv ℝ f x) v)
    nlinarith [sq_nonneg (fderiv ℝ ψ x v+a*f x*ψ x)]
  --> ⊢ ∫ (x : X), ((fun x => (fderiv ℝ ψ x) v ^ 2) + fun x => a * (fderiv ℝ (f * (ψ * ψ)) x) v) x ≤ ∫ (x : X), (fderiv ℝ ψ x) v ^ 2
  · rw [integral_add' (id2 h v) (i.const_mul a),integral_const_mul,z,mul_zero,add_zero]
def R (e : ℝ) (u : Space) := √(‖u‖^2+e)
lemma Rp {e} (h : 0<e) (u) : 0<R e u := by unfold R; positivity
lemma Rg {e} (h : 0<e) (u) : ‖u‖≤R e u := Real.le_sqrt_of_sq_le (by linarith)
lemma Rd {e} (h : 0<e) (u : Space) (k) : HasDerivAt (fun t : ℝ => R e (u+t • EuclideanSpace.single k 1)) (u k/R e u) 0 := by
  have := ((((hasDerivAt_id' (0:ℝ)).smul_const (EuclideanSpace.single k (1:ℝ))).const_add u).norm_sq.add_const e).sqrt (by positivity)
  --> this : HasDerivAt (fun y => √(‖u + y • EuclideanSpace.single k 1‖ ^ 2 + e)) (2 * inner ℝ (u + 0 • EuclideanSpace.single k 1) (1 • EuclideanSpace.single k 1) / (2 * √(‖u + 0 • EuclideanSpace.single k 1‖ ^ 2 + e))) 0
  refine this.congr_deriv ?_
  --> ⊢ 2 * inner ℝ (u + 0 • EuclideanSpace.single k 1) (1 • EuclideanSpace.single k 1) / (2 * √(‖u + 0 • EuclideanSpace.single k 1‖ ^ 2 + e)) = u.ofLp k / R e u
  simp [R,EuclideanSpace.inner_single_right]
  --> ⊢ 2 * u.ofLp k / (2 * √(‖u‖ ^ 2 + e)) = u.ofLp k / √(‖u‖ ^ 2 + e)
  ring
def F (e : ℝ) (u v : Space) (k : Fin 3) := (R e v*(u k/R e u)+R e u*(v k/R e v))/(R e u+R e v)
def G (p q a b : ℝ) := q/p/(p+q)*(1-a^2)+p/q/(p+q)*(1-b^2)+(p*b-q*a)*(a-b)/(p+q)^2
lemma Fd {e} (h : 0<e) (u v : Space) (k) : HasDerivAt (fun t : ℝ => F e (u+t • EuclideanSpace.single k 1) (v+t • EuclideanSpace.single k 1) k) (G (R e u) (R e v) (u k/R e u) (v k/R e v)) 0 := by
  have l (u : Space) : HasDerivAt (fun t : ℝ => (u+t • EuclideanSpace.single k 1 : Space) k) 1 0 := by
    simpa using (hasDerivAt_id' (0:ℝ)).const_add (u k)
  have a := Rd h u k
  --> a : HasDerivAt (fun t => R e (u + t • EuclideanSpace.single k 1)) (u.ofLp k / R e u) 0
  have b := Rd h v k
  --> b : HasDerivAt (fun t => R e (v + t • EuclideanSpace.single k 1)) (v.ofLp k / R e v) 0
  refine (((b.mul ((l u).div a (Rp h _).ne')).add (a.mul ((l v).div b (Rp h _).ne'))).div (a.add b) (add_pos (Rp h _) (Rp h _)).ne').congr_deriv ?_
  have := Rp h u
  --> this : 0 < R e u  ⊢ (long)
  have := Rp h v
  --> this : 0 < R e v  ⊢ (long)
  simp [G]; field_simp; ring
lemma alg {p q t : ℝ} (hp : 0<p) (hq : 0<q) (ht : 0<t) (a b : Fin 3 → ℝ) (ha : 0≤1-∑ k,a k^2) (hb : 0≤1-∑ k,b k^2) :
    2*t*(1/p+1/q-3/(p+q))-t^2 ≤ ∑ k,(t*G p q (a k) (b k)-t^2*((q*a k+p*b k)/(p+q))^2) := by
  have : 0 ≤ (1-∑ k,a k^2)*(t*(q/p+q/(p+q)+1/2)+t^2*q)/(p+q)+(1-∑ k,b k^2)*(t*(p/q+p/(p+q)+1/2)+t^2*p)/(p+q)+t/2/(p+q)*(∑ k,(a k+b k)^2)+t^2*p*q/(p+q)^2*∑ k,(a k-b k)^2 := by positivity
  refine sub_nonneg.1 (this.trans_eq ?_)
  --> ⊢ (1 - ∑ k, a k ^ 2) * (t * (q / p + q / (p + q) + 1 / 2) + t ^ 2 * q) / (p + q) + (1 - ∑ k, b k ^ 2) * (t * (p / q + p / (p + q) + 1 / 2) + t ^ 2 * p) / (p + q) + t / 2 / (p + q) * ∑ k, (a k + b k) ^ 2 + t ^ 2 * p * q / (p + q) ^ 2 * ∑ k, (a k - b k) ^ 2 = … - (2 * t * (1 / p + 1 / q - 3 / (p + q)) - t ^ 2)
  simp only [Fin.sum_univ_three,G]; field_simp; ring
def K (ψ : X → ℝ) (i : Fin 6) := ∑ k, ∫ x, fderiv ℝ ψ x (ee i k)^2
def Co (i : Fin 6) (u : X → Space) := ContDiff ℝ 1 u ∧ ∀ x k (t : ℝ), u (x+t • ee i k)=u x+t • EuclideanSpace.single k 1
lemma fat {f : ℕ → X → ℝ} {g : X → ℝ} {C : ℝ} (i : ∀ n, Integrable (f n)) (p : ∀ n x,0≤f n x)
    (t : ∀ x,Tendsto (f · x) atTop (𝓝 (g x))) (b : ∀ n,∫ x,f n x ≤ C) : Integrable g ∧ ∫ x,g x ≤ C := …  -- left out, as it's much like another proof
lemma two (h : M.IsState ψ) {i u v} (hu : Co i u) (hv : Co i v) (a m b : ℝ) (ha : 0<a) (hm : 0 < m)
    (H : ∀ x (p q : ℝ),0<p → 0<q → ‖u x‖ ≤ p → ‖v x‖ ≤ q → m*(1/p+1/q)-b≤1/p+1/q-3/(p+q)) :
    Integrable (fun x => (1/‖u x‖+1/‖v x‖)*ψ x^2) ∧ ∫ x,(1/‖u x‖+1/‖v x‖)*ψ x^2 ≤ (K ψ i+(a^2+2*a*b))/(2*a*m) := by
  obtain ⟨e,-,ep,et⟩ := exists_seq_strictAnti_tendsto (0:ℝ)
  --> e : ℕ → ℝ;  ep : ∀ (n : ℕ), 0 < e n;  et : Tendsto e atTop (𝓝 0)
  let g (n : ℕ) (y : Space) := ‖y‖/(‖y‖^2+e n)
  have gc (n) : Continuous (g n) := Continuous.div (by fun_prop) (by fun_prop) fun y => by have := ep n; /-> n : ℕ;  y : Space;  this : 0 < e n  ⊢ ‖y‖ ^ 2 + e n ≠ 0 -/ positivity
  have gt (y) : Tendsto (g · y) atTop (𝓝 (1/‖y‖)) := by
    by_cases z : ‖y‖=0
    --> z : ‖y‖ = 0
    · simp [g,z]
    --> z : ¬‖y‖ = 0
    rw [show 1/‖y‖=‖y‖/(‖y‖^2+0) by rw [add_zero]; /-> ⊢ 1 / ‖y‖ = ‖y‖ / ‖y‖ ^ 2 -/ field_simp]
    --> ⊢ Tendsto (fun x => g x y) atTop (𝓝 (‖y‖ / (‖y‖ ^ 2 + 0)))
    exact tendsto_const_nhds.div (et.const_add _) (by positivity)
  have I (n) : Integrable fun x => (g n (u x)+g n (v x))*ψ x^2 := iw h (((gc n).comp hu.1.continuous).add ((gc n).comp hv.1.continuous))
  refine fat I (fun n x => by have := ep n; dsimp [g]; positivity) (fun x => ((gt _).add (gt _)).mul_const _) fun n => ?_
  --> n : ℕ  ⊢ ∫ (x : X), (g n (u x) + g n (v x)) * ψ x ^ 2 ≤ (K ψ i + (a ^ 2 + 2 * a * b)) / (2 * a * m)
  have E := ep n
  --> E : 0 < e n
  have gl (y) : g n y ≤ 1/R (e n) y := by
    have : R (e n) y^2=‖y‖^2+e n := Real.sq_sqrt (by positivity)
    refine (div_le_div_iff₀ (by positivity) (Rp E y)).2 ?_
    --> ⊢ ‖y‖ * R (e n) y ≤ 1 * (‖y‖ ^ 2 + e n)
    nlinarith [Rp E y,Rg E y]
  have un (y : Space) : 0≤1-∑ k,(y k/R (e n) y)^2 := by
    simp only [div_pow,← Finset.sum_div,← EuclideanSpace.real_norm_sq_eq,sub_nonneg]
    --> ⊢ ‖y‖ ^ 2 / R (e n) y ^ 2 ≤ 1
    exact div_le_one_of_le₀ (by gcongr; exact Rg E y) (sq_nonneg _)
  have rc {u} (hu : Co i u) : ContDiff ℝ 1 fun x => R (e n) (u x) := ((hu.1.norm_sq ℝ).add contDiff_const).sqrt fun x => by positivity
  have uc {u} (hu : Co i u) (k) : ContDiff ℝ 1 fun x => u x k/R (e n) (u x) := (contDiff_euclidean.1 hu.1 k).div (rc hu) fun x => (Rp E _).ne'
  let f (k) (x) := F (e n) (u x) (v x) k
  have fc (k) : ContDiff ℝ 1 (f k) := (((rc hv).mul (uc hu k)).add ((rc hu).mul (uc hv k))).div ((rc hu).add (rc hv)) fun x => (add_pos (Rp E _) (Rp E _)).ne'
  have fd (k x) := (Fd E (u x) (v x) k).deriv
  --> fd : ∀ (k : Fin 3) (x : X), deriv (fun t => F (e n) (u x + t • EuclideanSpace.single k 1) (v x + t • EuclideanSpace.single k 1) k) 0 = G (R (e n) (u x)) (R (e n) (v x)) ((u x).ofLp k / R (e n) (u x)) ((v x).ofLp k / R (e n) (v x))
  have fe (k x) : fderiv ℝ (f k) x (ee i k)=lineDeriv ℝ (f k) x (ee i k) := ((fc k).differentiable (by simp) x).lineDeriv_eq_fderiv.symm
  have J (k) : Integrable fun x => (a*fderiv ℝ (f k) x (ee i k)-a^2*f k x^2)*ψ x^2 := iw h ((continuous_const.mul (cd (fc k) _)).sub (continuous_const.mul ((fc k).continuous.pow 2)))
  have L : _ ≤ K ψ i := Finset.sum_le_sum fun k _ => ibp h (fc k) (ee i k) a
  --> L : ∑ i_1, ∫ (x : X), (a * (fderiv ℝ (f i_1) x) (ee i i_1) - a ^ 2 * f i_1 x ^ 2) * ψ x ^ 2 ≤ K ψ i
  rw [← integral_finsetSum _ fun k _ => J k] at L
  --> L : ∫ (a_1 : X), ∑ i_1, (a * (fderiv ℝ (f i_1) a_1) (ee i i_1) - a ^ 2 * f i_1 a_1 ^ 2) * ψ a_1 ^ 2 ≤ K ψ i
  have C := iw h (continuous_const (y := a^2+2*a*b))
  --> C : Integrable (fun x => (a ^ 2 + 2 * a * b) * ψ x ^ 2) volume
  have Q := (integral_mono (((I n).const_mul (2*a*m)).sub C) (integrable_finsetSum _ fun k _ => J k) (fun x => by
    --> x : X
    --> ⊢ ((fun x => 2 * a * m * ((g n (u x) + g n (v x)) * ψ x ^ 2)) - fun x => (a ^ 2 + 2 * a * b) * ψ x ^ 2) x ≤ ∑ i_1, (a * (fderiv ℝ (f i_1) x) (ee i i_1) - a ^ 2 * f i_1 x ^ 2) * ψ x ^ 2
    simp only [Pi.sub_apply,← Finset.sum_mul,fe]
    --> ⊢ … - (a ^ 2 + 2 * a * b) * ψ x ^ 2 ≤ (∑ i_1, (a * lineDeriv ℝ (f i_1) x (ee i i_1) - a ^ 2 * f i_1 x ^ 2)) * ψ x ^ 2
    simp only [lineDeriv,f,hu.2,hv.2,fd]
    --> ⊢ … ≤ (∑ x_1, (a * G (R (e n) (u x)) (R (e n) (v x)) ((u x).ofLp x_1 / R (e n) (u x)) ((v x).ofLp x_1 / R (e n) (v x)) - a ^ 2 * F (e n) (u x) (v x) x_1 ^ 2)) * ψ x ^ 2
    rw [← mul_assoc,← sub_mul]
    --> ⊢ (2 * a * m * (g n (u x) + g n (v x)) - (a ^ 2 + 2 * a * b)) * ψ x ^ 2 ≤ …
    refine mul_le_mul_of_nonneg_right (le_trans ?_ (alg (Rp E (u x)) (Rp E (v x)) ha _ _ (un (u x)) (un (v x)))) (sq_nonneg _)
    --> ⊢ 2 * a * m * (g n (u x) + g n (v x)) - (a ^ 2 + 2 * a * b) ≤ 2 * a * (1 / R (e n) (u x) + 1 / R (e n) (v x) - 3 / (R (e n) (u x) + R (e n) (v x))) - a ^ 2
    linear_combination 2*a*H x _ _ (Rp E _) (Rp E _) (Rg E _) (Rg E _)+2*a*m*gl (u x)+2*a*m*gl (v x))).trans L
  --> Q : ∫ (x : X), ((fun x => 2 * a * m * ((g n (u x) + g n (v x)) * ψ x ^ 2)) - fun x => (a ^ 2 + 2 * a * b) * ψ x ^ 2) x ≤ K ψ i
  rw [integral_sub' ((I n).const_mul _) C,integral_const_mul,integral_const_mul,h.2.2.2] at Q
  --> Q : (2 * a * m * ∫ (a : X), (g n (u a) + g n (v a)) * ψ a ^ 2) - (a ^ 2 + 2 * a * b) * 1 ≤ K ψ i
  rw [le_div_iff₀ (by positivity)]; /-> ⊢ (∫ (x : X), (g n (u x) + g n (v x)) * ψ x ^ 2) * (2 * a * m) ≤ K ψ i + (a ^ 2 + 2 * a * b) -/ linarith
def At (ψ : X → ℝ) (i : Fin 6) (x : X) := (1/‖x i-!₂[0,0,-4]‖+1/‖x i-!₂[0,0,4]‖)*ψ x^2
def Re (ψ : X → ℝ) (i j : Fin 6) (x : X) := (1/‖x i-x j‖+1/‖x i-x j‖)*ψ x^2
lemma att (h : M.IsState ψ) (i) : Integrable (At ψ i) ∧ ∫ x,At ψ i x ≤ (K ψ i+(8.18^2+2*8.18*(3/8)))/(2*8.18*1) := by
  have c (c : Space) : Co i fun x => x i-c := ⟨by fun_prop,fun x k t => by simp [ee]; /-> c : Space;  x : X;  k : Fin 3;  t : ℝ  ⊢ x i + t • EuclideanSpace.single k 1 - c = x i - c + t • EuclideanSpace.single k 1 -/ abel⟩
  refine two h (c _) (c _) _ _ _ (by norm_num) (by norm_num) fun x p q hp hq a b => ?_
  --> x : X;  p q : ℝ;  hp : 0 < p;  hq : 0 < q;  a : ‖x i - !₂[0, 0, -4]‖ ≤ p;  b : ‖x i - !₂[0, 0, 4]‖ ≤ q
  --> ⊢ 1 * (1 / p + 1 / q) - 3 / 8 ≤ 1 / p + 1 / q - 3 / (p + q)
  have a := (PiLp.norm_apply_le _ 2).trans a
  --> a : ‖(x i - !₂[0, 0, -4]).ofLp 2‖ ≤ p
  have b := (PiLp.norm_apply_le _ 2).trans b
  --> b : ‖(x i - !₂[0, 0, 4]).ofLp 2‖ ≤ q
  simp [abs_le] at a b
  --> a : -p ≤ (x i).ofLp 2 + 4 ∧ (x i).ofLp 2 + 4 ≤ p;  b : 4 ≤ (x i).ofLp 2 + q ∧ (x i).ofLp 2 ≤ q + 4
  have : 3/(p+q)≤3/8 := by gcongr; /-> ⊢ 8 ≤ p + q -/ linarith [a.2,b.1]
  linarith
lemma rep (h : M.IsState ψ) (i j) (n : j ∈ Finset.Iio i) (a : ℝ) (ha : 0<a) : Integrable (Re ψ i j) ∧ ∫ x,Re ψ i j x ≤ (K ψ i+(a^2+2*a*0))/(2*a*(1/4)) := by
  have c : Co i fun x => x i-x j := ⟨by fun_prop,fun x k t => by simp [ee,(Finset.mem_Iio.1 n).ne]; /-> x : X;  k : Fin 3;  t : ℝ  ⊢ x i + t • EuclideanSpace.single k 1 - x j = x i - x j + t • EuclideanSpace.single k 1 -/ abel⟩
  refine two h c c _ _ _ ha (by norm_num) fun x p q hp hq _ _ => ?_
  --> x : X;  p q : ℝ;  hp : 0 < p;  hq : 0 < q;  x✝¹ : ‖x i - x j‖ ≤ p;  x✝ : ‖x i - x j‖ ≤ q
  --> ⊢ 1 / 4 * (1 / p + 1 / q) - 0 ≤ 1 / p + 1 / q - 3 / (p + q)
  field_simp; /-> ⊢ (q + p - 4 * p * q * 0) * (p + q) ≤ 4 * ((q + p) * (p + q) - p * q * 3) -/ nlinarith [sq_nonneg (p-q)]
lemma kin (h : M.IsState ψ) : Integrable (kinetic M.mass ψ) ∧ ∫ x,kinetic M.mass ψ x=(∑ i,K ψ i)/2 := by
  have e : kinetic M.mass ψ=fun x => (∑ i,∑ k,fderiv ℝ ψ x (ee i k)^2)/2 := by
    ext x; /-> x : Fin 6 → Space  ⊢ kinetic M.mass ψ x = (∑ i, ∑ k, (fderiv ℝ ψ x) (ee i k) ^ 2) / 2 -/ simp [kinetic,molecule,ee,Finset.sum_div]
  have I (i) := integrable_finsetSum Finset.univ fun k _ => id2 h (ee i k)
  --> I : ∀ (i : Fin 6), Integrable (fun a => ∑ i_1, (fderiv ℝ ψ a) (ee i i_1) ^ 2) volume
  rw [e,integral_div,integral_finsetSum _ fun i _ => I i]
  --> ⊢ Integrable (fun x => (∑ i, ∑ k, (fderiv ℝ ψ x) (ee i k) ^ 2) / 2) volume ∧ (∑ i, ∫ (a : X), ∑ i_1, (fderiv ℝ ψ a) (ee i i_1) ^ 2) / 2 = (∑ i, K ψ i) / 2
  refine ⟨(integrable_finsetSum _ fun i _ => I i).div_const _,?_⟩
  --> ⊢ (∑ i, ∫ (a : X), ∑ i_1, (fderiv ℝ ψ a) (ee i i_1) ^ 2) / 2 = (∑ i, K ψ i) / 2
  congr 2; ext i; /-> i : Fin 6  ⊢ ∫ (a : X), ∑ i_1, (fderiv ℝ ψ a) (ee i i_1) ^ 2 = K ψ i -/ exact integral_finsetSum _ fun k _ => id2 h _
lemma en (h : M.IsState ψ) : M.energy ψ=(∑ i,K ψ i)/2+(∑ i,((∑ j ∈ Finset.Iio i,∫ x,Re ψ i j x)/2-4*∫ x,At ψ i x))+2 := by
  have n : nuclearRepulsion nuclei=2 := by
    simp [nuclearRepulsion,nuclei,EuclideanSpace.norm_eq,Fin.sum_univ_three]; /-> ⊢ 4 * 4 / √((-4 - 4) ^ 2) = 2 -/ norm_num
  have r (i j n) := (rep h i j n 1 one_pos).1
  --> r : ∀ (i j : Fin 6), j ∈ Finset.Iio i → Integrable (Re ψ i j) volume
  have A (i) := (integrable_finsetSum _ (r i)).div_const 2
  --> A : ∀ (i : Fin 6), Integrable (fun x => (∑ i_1 < i, Re ψ i i_1 x) / 2) volume
  have B (i) := (att h i).1.const_mul 4
  --> B : ∀ (i : Fin 6), Integrable (fun x => 4 * At ψ i x) volume
  have C := integrable_finsetSum Finset.univ fun i _ => (A i).sub (B i)
  --> C : Integrable (fun a => ∑ i, ((fun x => (∑ i_1 < i, Re ψ i i_1 x) / 2) - fun x => 4 * At ψ i x) a) volume
  have D := iw h (continuous_const (y := 2))
  --> D : Integrable (fun x => 2 * ψ x ^ 2) volume
  have E := integral_add' ((kin h).1.add C) D
  --> E : ∫ (a : Fin 6 → Space), ((kinetic M.mass ψ + fun a => ∑ i, ((fun x => (∑ i_1 < i, Re ψ i i_1 x) / 2) - fun x => 4 * At ψ i x) a) + fun x => 2 * ψ x ^ 2) a = (∫ (a : Fin 6 → Space), (kinetic M.mass ψ + fun a => ∑ i, ((fun x => (∑ i_1 < i, Re ψ i i_1 x) / 2) - fun x => 4 * At ψ i x) a) a) + ∫ (a : Fin 6 → Space), 2 * ψ a ^ 2
  rw [integral_add' (kin h).1 C,(kin h).2,integral_finsetSum _ fun i _ => (A i).sub (B i)] at E
  --> E : … = ((∑ i, K ψ i) / 2 + ∑ i, ∫ (a : X), …) + ∫ (a : Fin 6 → Space), 2 * ψ a ^ 2
  simp only [fun i => integral_sub (A i) (B i),Pi.sub_apply,integral_div,integral_const_mul,h.2.2.2,mul_one,fun i => integral_finsetSum _ (r i)] at E
  --> E : ∫ (a : Fin 6 → Space), ((kinetic M.mass ψ + fun a => ∑ x, ((∑ i < x, Re ψ x i a) / 2 - 4 * At ψ x a)) + fun x => 2 * ψ x ^ 2) a = (∑ i, K ψ i) / 2 + ∑ x, ((∑ i < x, ∫ (a : X), Re ψ x i a) / 2 - 4 * ∫ (a : X), At ψ x a) + 2
  rw [← E]; unfold Particles.energy; congr 1; ext x
  --> x : Fin 6 → Space
  --> ⊢ kinetic M.mass ψ x + M.potential x * ψ x ^ 2 = ((kinetic M.mass ψ + fun a => ∑ x, ((∑ i < x, Re ψ x i a) / 2 - 4 * At ψ x a)) + fun x => 2 * ψ x ^ 2) x
  change _+(coulomb nuclei x+nuclearRepulsion nuclei)*_=_
  --> ⊢ kinetic M.mass ψ x + (coulomb nuclei x + nuclearRepulsion nuclei) * ψ x ^ 2 = …
  simp only [Pi.add_apply,n,add_mul,← add_assoc,coulomb,Finset.sum_mul]
  --> ⊢ kinetic M.mass ψ x + ∑ i, (∑ j < i, 1 / ‖x i - x j‖ - (List.map (fun n => n.1 / ‖x i - n.2‖) nuclei).sum) * ψ x ^ 2 + 2 * ψ x ^ 2 = kinetic M.mass ψ x + ∑ x_1, ((∑ i < x_1, Re ψ x_1 i x) / 2 - 4 * At ψ x_1 x) + 2 * ψ x ^ 2
  congr 3; ext i
  --> i : Fin 6  ⊢ … = (∑ i_1 < i, Re ψ i i_1 x) / 2 - 4 * At ψ i x
  simp only [Re,← Finset.sum_mul,Finset.sum_add_distrib]
  --> ⊢ … = (∑ j < i, 1 / ‖x i - x j‖ + ∑ j < i, 1 / ‖x i - x j‖) * ψ x ^ 2 / 2 - 4 * At ψ i x
  simp [At,nuclei]; /-> ⊢ (∑ x_1 < i, ‖x i - x x_1‖⁻¹ - (4 / ‖x i - !₂[0, 0, -4]‖ + 4 / ‖x i - !₂[0, 0, 4]‖)) * ψ x ^ 2 = (∑ x_1 < i, ‖x i - x x_1‖⁻¹ + ∑ x_1 < i, ‖x i - x x_1‖⁻¹) * ψ x ^ 2 / 2 - 4 * ((‖x i - !₂[0, 0, -4]‖⁻¹ + ‖x i - !₂[0, 0, 4]‖⁻¹) * ψ x ^ 2) -/ ring
lemma K0 (ψ i) : 0≤K ψ i := by unfold K; /-> ⊢ 0 ≤ ∑ k, ∫ (x : X), (fderiv ℝ ψ x) (ee i k) ^ 2 -/ positivity
lemma low (h : M.IsState ψ) : 209/818*(∑ i,K ψ i)-105.16≤M.energy ψ := by
  have a := Finset.sum_le_sum (s := .univ) fun i _ => (att h i).2
  --> a : ∑ i, ∫ (x : X), At ψ i x ≤ ∑ i, (K ψ i + (8.18 ^ 2 + 2 * 8.18 * (3 / 8))) / (2 * 8.18 * 1)
  have b : 0≤∑ i,(∑ j ∈ Finset.Iio i,∫ x,Re ψ i j x)/2 := by unfold Re; /-> ⊢ 0 ≤ ∑ i, (∑ j < i, ∫ (x : X), (1 / ‖x i - x j‖ + 1 / ‖x i - x j‖) * ψ x ^ 2) / 2 -/ positivity
  rw [en h,Finset.sum_sub_distrib,← Finset.mul_sum]
  --> ⊢ 209 / 818 * ∑ i, K ψ i - 105.16 ≤ (∑ i, K ψ i) / 2 + (∑ x, (∑ j < x, ∫ (x_1 : X), Re ψ x j x_1) / 2 - 4 * ∑ i, ∫ (x : X), At ψ i x) + 2
  rw [← Finset.sum_div,Finset.sum_add_distrib] at a
  --> a : ∑ i, ∫ (x : X), At ψ i x ≤ (∑ x, K ψ x + ∑ x, (8.18 ^ 2 + 2 * 8.18 * (3 / 8))) / (2 * 8.18 * 1)
  norm_num at a; /-> a : ∑ i, ∫ (x : X), At ψ i x ≤ (∑ x, K ψ x + 1095711 / 2500) / (409 / 25) -/ linarith
lemma mom (h : M.IsState ψ) : -1*((∑ i,K ψ i)/2)≤ momentumCorrelation ψ ∧ momentumCorrelation ψ≤5*((∑ i,K ψ i)/2) := by
  have I := integrable_finsetSum .univ fun i _ => integrable_finsetSum (.Iio i) fun j _ => integrable_finsetSum .univ fun k _ => idd h (ee i k) (ee j k)
  --> I : Integrable (fun a => ∑ i, ∑ i_1 < i, ∑ i_2, (fderiv ℝ ψ a) (ee i i_2) * (fderiv ℝ ψ a) (ee i_1 i_2)) volume
  have A (d : Fin 6 → Fin 3 → ℝ) : -1*(∑ i,∑ k,d i k^2/(2*1))≤(∑ i,∑ j ∈ Finset.Iio i,∑ k,d i k*d j k) ∧ (∑ i,∑ j ∈ Finset.Iio i,∑ k,d i k*d j k)≤5*∑ i,∑ k,d i k^2/(2*1) := by
    have a : 0≤∑ k,(∑ i,d i k)^2 := by positivity
    have b : 0≤∑ k,∑ i,∑ j,(d i k-d j k)^2 := by positivity
    simp only [← Finset.filter_gt_eq_Iio,Finset.sum_filter,Fin.sum_univ_six,Fin.sum_univ_three,Fin.reduceLT,if_true,if_false] at a b ⊢
    --> a : 0 ≤ (d 0 0 + d 1 0 + d 2 0 + d 3 0 + d 4 0 + d 5 0) ^ 2 + (d 0 1 + d 1 1 + d 2 1 + d 3 1 + d 4 1 + d 5 1) ^ 2 + (d 0 2 + d 1 2 + d 2 2 + d 3 2 + d 4 2 + d 5 2) ^ 2
    --> ⊢ (long)
    constructor <;> linarith
  rw [← (kin h).2,← integral_const_mul,← integral_const_mul]
  --> ⊢ ∫ (a : Fin 6 → Space), -1 * kinetic M.mass ψ a ≤ momentumCorrelation ψ ∧ momentumCorrelation ψ ≤ ∫ (a : Fin 6 → Space), 5 * kinetic M.mass ψ a
  exact ⟨integral_mono ((kin h).1.const_mul _) I fun x => (A _).1,integral_mono I ((kin h).1.const_mul _) fun x => (A _).2⟩
lemma ex : ∃ ψ,M.IsState ψ := …  -- left out, as it's proved elsewhere
lemma sc (h : M.IsState ψ) {s : ℝ} (p : 0<s) : ∃ φ,M.IsState φ ∧ ∀ i,K φ i=s^2*K ψ i := by
  have I (f : X → ℝ) : ∫ x,(s^9*f (s • x))^2=∫ x,f x^2 := by
    simp only [mul_pow,integral_const_mul]
    --> ⊢ (s ^ 9) ^ 2 * ∫ (a : X), f (s • a) ^ 2 = ∫ (x : X), f x ^ 2
    rw [Measure.integral_comp_smul volume (fun x => f x^2)]
    --> ⊢ (s ^ 9) ^ 2 * |(s ^ Module.finrank ℝ X)⁻¹| • ∫ (x : X), f x ^ 2 = ∫ (x : X), f x ^ 2
    simp [Module.finrank_pi_fintype,abs_of_pos p]; /-> ⊢ (s ^ 9) ^ 2 * ((s ^ 18)⁻¹ * ∫ (x : X), f x ^ 2) = ∫ (x : X), f x ^ 2 -/ field_simp
  refine ⟨fun x => s^9*ψ (s • x),⟨contDiff_const.mul (h.1.comp (by fun_prop)),(h.2.1.comp_smul p.ne').mul_left,fun i j n t x => ?_,(I ψ).trans h.2.2.2⟩,fun i => ?_⟩
  --> i j : Fin 6;  n : i ≠ j;  t : ↑i < 3 ↔ ↑j < 3;  x : Fin 6 → Space
  --> ⊢ (fun x => s ^ 9 * ψ (s • x)) (x ∘ ⇑(Equiv.swap i j)) = -(fun x => s ^ 9 * ψ (s • x)) x
  · exact (congrArg (s^9*·) (h.2.2.1 i j n t (s • x))).trans (mul_neg _ _)
  --> i : Fin 6  ⊢ K (fun x => s ^ 9 * ψ (s • x)) i = s ^ 2 * K ψ i
  simp only [K,Finset.mul_sum]; congr 1; ext k
  --> k : Fin 3
  --> ⊢ ∫ (x : X), (fderiv ℝ (fun x => s ^ 9 * ψ (s • x)) x) (ee i k) ^ 2 = s ^ 2 * ∫ (x : X), (fderiv ℝ ψ x) (ee i k) ^ 2
  rw [← I fun x => fderiv ℝ ψ x (ee i k),← integral_const_mul]; congr 1; ext x
  --> x : X
  --> ⊢ (fderiv ℝ (fun x => s ^ 9 * ψ (s • x)) x) (ee i k) ^ 2 = s ^ 2 * (s ^ 9 * (fderiv ℝ ψ (s • x)) (ee i k)) ^ 2
  have d : HasFDerivAt (fun x => s^9*ψ (s • x)) _ x := (((c1 h).differentiable (by simp) (s • x)).hasFDerivAt.comp x ((hasFDerivAt_id (𝕜 := ℝ) x).const_smul s)).const_mul (s^9)
  --> d : HasFDerivAt (fun x => s ^ 9 * ψ (s • x)) (s ^ 9 • fderiv ℝ ψ (s • x) ∘SL (s • ContinuousLinearMap.id ℝ X)) x
  rw [d.fderiv]; simp; /-> ⊢ (s ^ 9 * (s * (fderiv ℝ ψ (s • x)) (ee i k))) ^ 2 = s ^ 2 * (s ^ 9 * (fderiv ℝ ψ (s • x)) (ee i k)) ^ 2 -/ ring
lemma gr : M.groundEnergy≤2 := …  -- left out, as it's proved elsewhere
theorem main : Facts → Claim (-209.71) ∧ ¬Claim (1048.54) := by
  intro _
  --> a✝ : Facts
  have b {f} (h : M.IsState f) (e : M.energy f≤M.groundEnergy+1e-6) : -209.71≤ momentumCorrelation f ∧ momentumCorrelation f≤1048.535 := by
    constructor <;> linarith [low h,gr,(mom h).1,(mom h).2]
  let S := {a | ∃ ε>0,∀ f,M.IsState f → M.energy f≤M.groundEnergy+ε → a≤ momentumCorrelation f}
  have m : -209.71 ∈ S := ⟨1e-6,by norm_num,fun f h e => (b h e).1⟩
  have u : ∀ a ∈ S,a≤1048.535 := by
    rintro a ⟨e,p,H⟩
    --> a e : ℝ;  p : e > 0
    --> H : ∀ (f : (Fin 6 → Space) → ℝ), M.IsState f → M.energy f ≤ M.groundEnergy + e → a ≤ momentumCorrelation f
    obtain ⟨_,⟨f,h,rfl⟩,l⟩ := Real.lt_sInf_add_pos (Set.Nonempty.image M.energy (s := {f | M.IsState f}) ex) (lt_min p (by norm_num : (0:ℝ)<1e-6))
    --> f : (Fin 6 → Space) → ℝ;  h : f ∈ {f | M.IsState f}
    --> l : M.energy f < sInf (M.energy '' {f | M.IsState f}) + min e 1e-6
    exact (H f h (l.le.trans (add_le_add le_rfl (min_le_left _ _)))).trans (b h (l.le.trans (add_le_add le_rfl (min_le_right _ _)))).2
  refine ⟨le_csSup ⟨_,u⟩ m,fun c => ?_⟩
  --> c : Claim 1048.54  ⊢ False
  have := le_trans c (csSup_le ⟨_,m⟩ u)
  --> this : 1048.54 ≤ 1048.535
  norm_num at this
```
